# Two shapes of B₂H₅O⁺: bounds proved in Lean

## Problem

I want rigorous lower and upper bounds on the ground-state energy of B₂H₅O⁺ at a geometry A minus that at a geometry B, in hartree. A is the ion B₂H₅O⁺ (SMILES BB[OH2+]) with every distance scaled by about 1.6. B is the ion B₂H₅O⁺ (SMILES BB[OH2+]). The Hamiltonian is the nonrelativistic Coulomb one, with fixed point nuclei, and each energy includes their repulsion. The Lean file below gives their positions in bohr. Each energy is the infimum over states of every spin.

## Result

The exact value is between -47.4495 and 58.3626.

## The claim in Lean 4

```lean
import Mathlib

open MeasureTheory

abbrev Space := EuclideanSpace ℝ (Fin 3)

/-- `N` quantum particles: their masses, their potential energy, and a condition on their wave function. -/
structure Particles (N : ℕ) where
  mass : Fin N → ℝ
  potential : (Fin N → Space) → ℝ
  Allowed : ((Fin N → Space) → ℝ) → Prop

def Particles.IsState {N : ℕ} (S : Particles N) (ψ : (Fin N → Space) → ℝ) : Prop :=
  ContDiff ℝ (⊤ : ℕ∞) ψ ∧ HasCompactSupport ψ ∧ S.Allowed ψ ∧ ∫ x, ψ x ^ 2 = 1

noncomputable def kinetic {N : ℕ} (mass : Fin N → ℝ) (ψ : (Fin N → Space) → ℝ)
    (x : Fin N → Space) : ℝ :=
  ∑ i, ∑ k, fderiv ℝ ψ x (Pi.single i (EuclideanSpace.single k 1)) ^ 2 / (2 * mass i)

noncomputable def Particles.energy {N : ℕ} (S : Particles N) (ψ : (Fin N → Space) → ℝ) : ℝ :=
  ∫ x, (kinetic S.mass ψ x + S.potential x * ψ x ^ 2)

noncomputable def Particles.groundEnergy {N : ℕ} (S : Particles N) : ℝ :=
  sInf (S.energy '' {ψ | S.IsState ψ})

/-- The Pauli principle for electrons, of which the first `up` have spin up and the rest spin down. -/
def Pauli {N : ℕ} (up : ℕ) (ψ : (Fin N → Space) → ℝ) : Prop :=
  ∀ i j : Fin N, i ≠ j → (i.val < up ↔ j.val < up) → ∀ x, ψ (x ∘ Equiv.swap i j) = -ψ x

/-- The Coulomb energy of electrons at `x`, among nuclei given as (charge, position). -/
noncomputable def coulomb {N : ℕ} (nuclei : List (ℝ × Space)) (x : Fin N → Space) : ℝ :=
  ∑ i, ((∑ j ∈ Finset.Iio i, 1 / ‖x i - x j‖) - (nuclei.map fun n => n.1 / ‖x i - n.2‖).sum)

/-- The Coulomb repulsion of the nuclei, with each pair counted once. -/
noncomputable def nuclearRepulsion : List (ℝ × Space) → ℝ
  | [] => 0
  | n :: rest => (rest.map fun m => n.1 * m.1 / ‖n.2 - m.2‖).sum + nuclearRepulsion rest

/-- `N` electrons, `up` of them with spin up, among fixed nuclei. -/
noncomputable def molecule (N up : ℕ) (nuclei : List (ℝ × Space)) : Particles N where
  mass _ := 1
  potential x := coulomb nuclei x + nuclearRepulsion nuclei
  Allowed := Pauli up

/-- The same particles, with a further condition on their wave function. -/
def Particles.restrict {N : ℕ} (S : Particles N) (P : ((Fin N → Space) → ℝ) → Prop) : Particles N :=
  { S with Allowed := fun ψ => S.Allowed ψ ∧ P ψ }

/-- The same particles, with `V` added to their potential energy. -/
def Particles.perturb {N : ℕ} (S : Particles N) (V : (Fin N → Space) → ℝ) : Particles N :=
  { S with potential := fun x => S.potential x + V x }

/-- The energy levels, by the min-max principle. They are counted from 0, with multiplicity. -/
noncomputable def Particles.level {N : ℕ} (S : Particles N) (k : ℕ) : ℝ :=
  sInf {E | ∃ ψ : Fin (k + 1) → (Fin N → Space) → ℝ, ∀ c : Fin (k + 1) → ℝ, ∑ a, c a ^ 2 = 1 →
    S.IsState (∑ a, c a • ψ a) ∧ S.energy (∑ a, c a • ψ a) ≤ E}

noncomputable def mean {N : ℕ} (f ψ : (Fin N → Space) → ℝ) : ℝ :=
  ∫ x, f x * ψ x ^ 2

/-- The value of `A` in the ground state, or its least value if there are several: the lower limit of
`A ψ` as the energy of `ψ` tends to the lowest. -/
noncomputable def Particles.groundValue {N : ℕ} (S : Particles N) (A : ((Fin N → Space) → ℝ) → ℝ) : ℝ :=
  sSup {a | ∃ ε > 0, ∀ ψ, S.IsState ψ → S.energy ψ ≤ S.groundEnergy + ε → a ≤ A ψ}

noncomputable def geometryA : List (ℝ × Space) :=
  [(5, !₂[4.733, -0.493, 0]), (5, !₂[0.218, 1.437, 0]), (8, !₂[-3.496, -0.601, 0]),
   (1, !₂[6.561, -1.077, -2.963]), (1, !₂[6.561, -1.077, 2.963]), (1, !₂[-0.14, 4.973, 0]),
   (1, !₂[-3.688, -3.529, 0]), (1, !₂[-6.078, 0.804, 0])]

noncomputable def geometryB : List (ℝ × Space) :=
  [(5, !₂[-2.958, 0.308, 0]), (5, !₂[-0.136, -0.898, 0]), (8, !₂[2.185, 0.376, 0]),
   (1, !₂[-4.101, 0.673, -1.852]), (1, !₂[-4.101, 0.673, 1.852]), (1, !₂[0.088, -3.108, 0]),
   (1, !₂[2.305, 2.206, 0]), (1, !₂[3.799, -0.502, 0])]

noncomputable def quantity : ℝ :=
  (molecule 22 11 geometryA).groundEnergy
    - (molecule 22 11 geometryB).groundEnergy

def Claim (bound : ℝ) : Prop :=
  bound ≤ quantity
```

## Numerical facts

These assertions were checked in ball arithmetic. The proof assumes them, as the proposition `Facts` about exact real numbers, with their definitions in the namespace `Numerics`. A body of `...` stands for an array in the certificate.

```python
# Left out here: 63 repetitive lines, which define qm_gauss_derivative, qm_gauss_coefficient, qm_boys_down, qm_hermite_coulomb, qm_expansion, qm_product, qm_overlap, qm_slopes, qm_triple, XI.

def XX(g:Nat,a:Nat,k:Nat)->Real: return real(XI(g,a,k))/1000-20
def ZZ(a:Nat)->Real: return 5 if a<2 else 8 if a==2 else 1
def NR(g:Nat)->Real: return sum(ZZ(a)*ZZ(b)/sqrt(sum((XX(g,a,k)-XX(g,b,k))**2 for k in range(3))) for a in range(8) for b in range(a))

def bas(g:Nat,p:Nat,k:Nat)->Real: ...
def co(g:Nat,i:Nat,p:Nat)->Real: ...
def ex(g:Nat,p:Nat)->Real: return bas(g,p,0)
def ce(g:Nat,p:Nat,k:Nat)->Real: return bas(g,p,k+1)
def ov(g:Nat,p:Nat,q:Nat,k:Nat)->Real: return qm_overlap(ex(g,p),ce(g,p,k),0,ex(g,q),ce(g,q,k),0)
@table(2,76,76)
def SS(g:Nat,p:Nat,q:Nat)->Real: return prod(ov(g,p,q,k) for k in range(3))
@table(2,76,76)
def KK(g:Nat,p:Nat,q:Nat)->Real: return prod(qm_product(ex(g,p),ce(g,p,k),0,ex(g,q),ce(g,q,k),0,0) for k in range(3))
@table(2,76,76,3)
def PC(g:Nat,p:Nat,q:Nat,k:Nat)->Real: return (ex(g,p)*ce(g,p,k)+ex(g,q)*ce(g,q,k))/(ex(g,p)+ex(g,q))
def TT(g:Nat,p:Nat,q:Nat)->Real: return sum(prod(qm_slopes(ex(g,p),ce(g,p,j),0,ex(g,q),ce(g,q,j),0) if j==k else ov(g,p,q,j) for j in range(3))/2 for k in range(3))
def VV(g:Nat,p:Nat,q:Nat,a:Nat)->Real: return 2*pi/(ex(g,p)+ex(g,q))*KK(g,p,q)*boys(0,(ex(g,p)+ex(g,q))*sum((PC(g,p,q,k)-XX(g,a,k))**2 for k in range(3)))
def GG(g:Nat,p:Nat,q:Nat,r:Nat,s:Nat)->Real:
    a=ex(g,p)+ex(g,q)
    b=ex(g,r)+ex(g,s)
    return 2*pi**2*sqrt(pi/(a+b))/(a*b)*KK(g,p,q)*KK(g,r,s)*boys(0,a*b/(a+b)*sum((PC(g,p,q,k)-PC(g,r,s,k))**2 for k in range(3)))
@table(2,11,11)
def WW(g:Nat,i:Nat,j:Nat)->Real: return sum(co(g,j,p)*sum(SS(g,p,q)*co(g,i,q) for q in range(76)) for p in range(76))-sum(WW(g,k,j)*WW(g,k,i)/WW(g,k,k) for k in range(i))
@table(2,11,76)
def UU(g:Nat,i:Nat,p:Nat)->Real: return (co(g,i,p)-sum(WW(g,k,i)/sqrt(WW(g,k,k))*UU(g,k,p) for k in range(i)))/sqrt(WW(g,i,i))
@table(2,76,76)
def PP(g:Nat,p:Nat,q:Nat)->Real: return sum(UU(g,i,p)*UU(g,i,q) for i in range(11))
@table(2)
def EU(g:Nat)->Real: return NR(g)+sum((PP(g,p,q)+PP(g,p,q))*(TT(g,p,q)-sum(ZZ(a)*VV(g,p,q,a) for a in range(8))) for p in range(76) for q in range(76))+sum(((PP(g,p,q)+PP(g,p,q))*(PP(g,r,s)+PP(g,r,s))-PP(g,p,s)*PP(g,q,r)-PP(g,p,s)*PP(g,q,r))*GG(g,p,q,r,s) for p in range(76) for q in range(76) for r in range(76) for s in range(76))/2
assert all(all(0<ex(g,p) for p in range(76)) and all(0<WW(g,i,i) for i in range(11)) for g in range(2))

def cc(g:Nat,a:Nat,k:Nat)->Real: ...
def qq(g:Nat,a:Nat,k:Nat)->Real: ...
def mm(g:Nat,a:Nat,k:Nat)->Real: ...
def al(g:Nat,k:Nat)->Real: ...
def vs(g:Nat,k:Nat)->Real: ...
def zz(g:Nat,a:Nat)->Real: ...
def mx(g:Nat,a:Nat)->Real: ...
def ww(g:Nat)->Real: ...
def TL(g:Nat,a:Nat,m:Nat)->Nat: ...
def TP(g:Nat,a:Nat,m:Nat)->Nat: ...
def FL(g:Nat)->Nat: ...
def ja(m:Nat)->Nat: ...
def jn(m:Nat)->Nat: ...
def sof(s:Real,r:Real)->Real: return 2*(1/sqrt(s))/sqrt(pi)*boys(0,(1/sqrt(s))**2*r**2)
def RR(j:Nat)->Real: return real(j)/50000+(real(j-300000)/1000)**2
def lo(c:Real,a:Real,b:Real)->Real: return min(c*a,c*b)
@table(2,14,400002)
def Gh(g:Nat,k:Nat,j:Nat)->Real: return exp(-al(g,k)*RR(j)**2)
def Gl(g:Nat,k:Nat,j:Nat)->Real: return Gh(g,k,j+1) if j<400000 else 0
@table(2,7,400002)
def Sh(g:Nat,k:Nat,j:Nat)->Real: return sof(ww(g)+vs(g,k),RR(j))
def Sl(g:Nat,k:Nat,j:Nat)->Real: return Sh(g,k,j+1) if j<400000 else 0
def Hh(g:Nat,k:Nat,j:Nat)->Real: return al(g,k)*RR(j+1)**2*Gh(g,k,j) if j<400000 else 2*exp(-al(g,k)*RR(j)**2/2)
@table(2,8,400001)
def ul(g:Nat,a:Nat,j:Nat)->Real: return sum(lo(cc(g,a,k),Gl(g,k,j),Gh(g,k,j)) for k in range(14))
@table(2,8,400001)
def uh(g:Nat,a:Nat,j:Nat)->Real: return -sum(lo(-cc(g,a,k),Gl(g,k,j),Gh(g,k,j)) for k in range(14))
def Dl(g:Nat,k:Nat,j:Nat)->Real: return al(g,k)*(2*(al(g,k)*RR(j)**2*Gl(g,k,j))-3*Gh(g,k,j))
def Dh(g:Nat,k:Nat,j:Nat)->Real: return al(g,k)*(2*Hh(g,k,j)-3*Gl(g,k,j))
def dl(g:Nat,a:Nat,j:Nat)->Real: return sum(lo(cc(g,a,k),Dl(g,k,j),Dh(g,k,j)) for k in range(14))
def dh(g:Nat,a:Nat,j:Nat)->Real: return -sum(lo(-cc(g,a,k),Dl(g,k,j),Dh(g,k,j)) for k in range(14))
def pl(g:Nat,a:Nat,j:Nat)->Real: return min(lo(ul(g,a,j),ul(g,a,j),uh(g,a,j)),lo(uh(g,a,j),ul(g,a,j),uh(g,a,j)))
@table(2,8,400001)
def ph(g:Nat,a:Nat,j:Nat)->Real: return max(ul(g,a,j)**2,uh(g,a,j)**2)
def ee(g:Nat,a:Nat)->Real: return -zz(g,a)**2*((1-mm(g,a,1)-mm(g,a,2))/2+mm(g,a,1)/8+mm(g,a,2)/18)
def nu(g:Nat,a:Nat,j:Nat)->Real: return zz(g,a)*pl(g,a,j)-ZZ(a)
def sg(g:Nat,a:Nat,j:Nat)->Real: return 0 if j==0 else lo(nu(g,a,j),1/RR(j+1) if j<400000 else 0,1/RR(j))
@table(2,8,400001)
def LL(g:Nat,a:Nat,j:Nat)->Real: return sum(lo(qq(g,a,k),Sl(g,k,j),Sh(g,k,j)) for k in range(7))+min(lo(dl(g,a,j),ul(g,a,j),uh(g,a,j)),lo(dh(g,a,j),ul(g,a,j),uh(g,a,j)))+lo(ee(g,a),pl(g,a,j),ph(g,a,j))+sg(g,a,j)
def hw(k:Nat)->Nat: return 504 if k==0 else 440 if k==1 else 360
@table(2,8,3,1009)
def d2(g:Nat,a:Nat,k:Nat,i:Nat)->Nat: return ((25*i+20000)-(XI(g,a,k)+25*hw(k)))**2+((XI(g,a,k)+25*hw(k))-(25*i+20000))**2
def ix(g:Nat,a:Nat,i:Nat,j:Nat,k:Nat)->Nat: return min((d2(g,a,0,i)+d2(g,a,1,j)+d2(g,a,2,k))//625,57600)
def JJ(g:Nat)->Real: return sum(qq(g,a,k)*sof(vs(g,k)+vs(g,l),sqrt(sum(abs(XX(g,a,t)-XX(g,b,t))**2 for t in range(3))) if a!=b else 0)*qq(g,b,l) for a in range(8) for k in range(7) for b in range(8) for l in range(7))
def TR(g:Nat,a:Nat)->Real: return mx(g,a)*zz(g,a)**2*(mm(g,a,1)*3/8+mm(g,a,2)*13/18)
def EL(g:Nat)->Real: return 22*(real(FL(g))/1000000-8000)-2*sum(TR(g,a) for a in range(8))-22*(1/sqrt(2*pi*ww(g)))-JJ(g)/2+NR(g)
assert all(0<ww(g) and all(0<vs(g,k) for k in range(7)) and all(0<al(g,k) for k in range(14)) and all(0<zz(g,a) and 0<=nu(g,a,0) and 0<=mm(g,a,1) and 0<=mm(g,a,2) and 0<=1-mm(g,a,1)-mm(g,a,2) for a in range(8)) and all((ja(m)==0 or RR(ja(m))<=sqrt(m)/40-0.0217) and (ja(m)+jn(m)==400000 or (m<57600 and sqrt(real(m)+1)/40+0.0217<=RR(ja(m)+jn(m)+1))) and all(real(TP(g,a,m))/1000000<=mx(g,a) and all(real(TL(g,a,m))/1000000-1000<=LL(g,a,ja(m)+j) and ph(g,a,ja(m)+j)<=real(TP(g,a,m))/1000000 for j in range(jn(m)+1)) for a in range(8)) for m in range(57601)) and (FL(g)<=sum(TL(g,a,57600) for a in range(8)) and sum(TP(g,a,57600) for a in range(8))<=1000000) and all(FL(g)<=sum(TL(g,a,ix(g,a,i,j,k)) for a in range(8)) and sum(TP(g,a,ix(g,a,i,j,k)) for a in range(8))<=1000000 for i in range(1009) for j in range(881) for k in range(721)) for g in range(2))

assert -47.4495 <= show(EL(0)-EU(1))
assert show(EU(0)-EL(1)) < 58.3626
```

The certificate's arrays, by value or by size: ja: 57601; jn: 57601; cc: 2 × 8 × 14; al: 2 × 14; qq: 2 × 8 × 7; mm: 2 × 8 × 3; zz: 2 × 8; ww = [0.32581796086588205, 0.21243984511208688]; vs = [[0.01, 0.15, 0.4, 0.9, 2.0, 4.5, 10.0], [0.01, 0.15, 0.4, 0.9, 2.0, 4.5, 10.0]]; bas: 2 × 84 × 4; co: 2 × 11 × 84; TL: 2 × 8 × 57601; TP: 2 × 8 × 57601; mx: 2 × 8; FL = [7998984050, 7999050184].

The calls to `show` printed:

```text
[-47.44945393875030669177470 +/- 1.93e-25]
[58.36253320138387547432366 +/- 1.21e-24]
```

## Proof

Comments that start with `-->` or `/->` are Lean's own output: what is new in the first goal and its hypotheses before the next tactic, apart from very long entries. In them, … is a subterm that hasn't changed since that goal or hypothesis was last shown.

```lean
-- Left out here: 1281 repetitive declarations (Config, unit, unitOf, …, nuc).
section
open QM Numerics
theorem nuc0 : nuc 0 = geometryA := by
  norm_num [nuc,nucleiOf,List.range_succ,ZZ,XX,XI,geometryA]
theorem nuc1 : nuc 1 = geometryB := by
  norm_num [nuc,nucleiOf,List.range_succ,ZZ,XX,XI,geometryB]
noncomputable def ctr (g a:ℕ):Space := !₂[XX g a 0,XX g a 1,XX g a 2]
theorem nrep (g): nuclearRepulsion (nuc g)=NR g := nuclearRepulsion_nucleiOf
end

-- Module Up
def Up.Facts : Prop :=
  (∀ «g» : ℕ, «g» < (2 : ℕ) → ((∀ «p» : ℕ, «p» < (76 : ℕ) → ((0 : ℝ) < (Numerics.«ex» «g» «p»))) ∧ (∀ «i» : ℕ, «i» < (11 : ℕ) → ((0 : ℝ) < (Numerics.«WW» «g» «i» «i»))))) ∧
  True
section
open QM Numerics Finset
noncomputable def bf (g p:ℕ) := gto (ex g p) !₂[ce g p 0,ce g p 1,ce g p 2] 0
theorem hc0 (p:ℝ) (X:Space): hermiteCoulomb 0 p ![0,0,0] X=boys 0 (p*(X 0^2+X 1^2+X 2^2)) := by
  have a (x:ℝ):qm_gauss_coefficient 0 0 x=1:=by rw [qm_gauss_coefficient];simp
  have b (n x e t):qm_boys_down n 0 x e t=t:=by rw [qm_boys_down];simp
  simp [hermiteCoulomb_eq,qm_hermite_coulomb,a,b]
theorem upper (h:Up.Facts) (g) (hg:g<2): (molecule 22 11 (nuc g)).groundEnergy ≤ EU g := by
  obtain ⟨he,hw⟩:=h.1 g hg
  --> he : ∀ p < 76, 0 < ex g p;  hw : ∀ i < 11, 0 < WW g i i
  have hb:∀p<76,Trial (bf g p):=fun p hp=>by have:=he p hp; unfold bf; /-> p : ℕ;  hp : p < 76;  this : 0 < ex g p  ⊢ Trial (gto (ex g p) !₂[ce g p 0, ce g p 1, ce g p 2] 0) -/ fun_prop (disch:=assumption)
  have ps {p q} (hp:p<76) (hq:q<76):=add_pos (he p hp) (he q hq)
  --> ps : ∀ {p q : ℕ}, p < 76 → q < 76 → 0 < ex g p + ex g q
  have o:Orbitals 11 (combine 76 (bf g) (UU g)):=orbitals_of_gramSchmidt hb (SS g) (co g) (WW g)
    (fun p hp q hq=>by unfold bf; rw [gto_overlap (ps hp hq)]; /-> p : ℕ;  hp : p < 76;  q : ℕ;  hq : q < 76  ⊢ ∏ k, qm_overlap (ex g p) (!₂[ce g p 0, ce g p 1, ce g p 2].ofLp k) (0 k) (ex g q) (!₂[ce g q 0, ce g q 1, ce g q 2].ofLp k) (0 k) = SS g p q -/ simp [SS,ov,prod_range,Fin.prod_univ_three])
    (fun j _ i _=>by rw [WW] <;> simp only [←sum_attach (range i) (fun k=>WW g k j*WW g k i/WW g k k)])
    (fun i p=>by rw [UU]) hw
  obtain ⟨a,b,c⟩:=occupy_spec (N:=22) o o rfl
  --> a : Trial (occupy 22 11 (combine 76 (bf g) (UU g)) (combine 76 (bf g) (UU g)))
  --> b : Pauli 11 (occupy 22 11 (combine 76 (bf g) (UU g)) (combine 76 (bf g) (UU g)))
  --> c : ∫ (x : Config 22), occupy 22 11 (combine 76 (bf g) (UU g)) (combine 76 (bf g) (UU g)) x ^ 2 = 1
  refine (regular_molecule _ _ _).groundEnergy_le ((smoothable_pauli 11).admits a b) (by rw [c];norm_num) (le_of_eq ?_)
  --> ⊢ (molecule 22 11 (nuc g)).energy (occupy 22 11 (combine 76 (bf g) (UU g)) (combine 76 (bf g) (UU g))) = EU g * ∫ (x : Config 22), occupy 22 11 (combine 76 (bf g) (UU g)) (combine 76 (bf g) (UU g)) x ^ 2
  rw [c,mul_one,←form_self,(elements_molecule 22 11 (nuc g)).density (P:=PP g) (Q:=PP g) hb o o rfl (fun _ _=>rfl) (fun _ _=>rfl),nrep,EU]
  refine congrArg₂ _ (congrArg _ ?_) (congrArg (·/(2:ℝ)) ?_)
  --> ⊢ ∑ p ∈ range 76, ∑ q ∈ range 76, (PP g p q + PP g p q) * form₁ (fun y => -(List.map (fun n => n.1 / ‖y - n.2‖) (nuc g)).sum) (bf g p) (bf g q) = ∑ p ∈ range 76, ∑ q ∈ range 76, (PP g p q + PP g p q) * (TT g p q - ∑ a ∈ range 8, ZZ a * VV g p q a)
  · refine sum_congr rfl fun p hp=>sum_congr rfl fun q hq=>congrArg _ ?_
    --> p : ℕ;  hp : p ∈ range 76;  q : ℕ;  hq : q ∈ range 76
    --> ⊢ … = TT g p q - ∑ a ∈ range 8, ZZ a * VV g p q a
    rw [mem_range] at hp hq
    --> hp : p < 76;  hq : q < 76
    have h1:=hb p hp
    --> h1 : Trial (bf g p)
    have h2:=hb q hq
    --> h2 : Trial (bf g q)
    have v (a):VV g p q a=∫x,1/‖x-ctr g a‖*(bf g p x*bf g q x):=by
      unfold bf; rw [gto_coulomb (ps hp hq)]
      --> ⊢ VV g p q a = 2 * Real.pi / (ex g p + ex g q) * hermiteSum (ex g p) !₂[ce g p 0, ce g p 1, ce g p 2] 0 (ex g q) !₂[ce g q 0, ce g q 1, ce g q 2] 0 fun t => hermiteCoulomb 0 (ex g p + ex g q) t (productCentre (ex g p) !₂[ce g p 0, ce g p 1, ce g p 2] (ex g q) !₂[ce g q 0, ce g q 1, ce g q 2] - ctr g a)
      simp [VV,hermiteSum,hc0,KK,PC,productCentre,ctr,prod_range_succ,sum_range_succ,mul_assoc]
    simp only [nuc,sum_nucleiOf]
    --> ⊢ form₁ (fun y => -∑ x ∈ range 8, ZZ x / ‖y - !₂[XX g x 0, XX g x 1, XX g x 2]‖) (bf g p) (bf g q) = …
    rw [form₁_eq (by fun_prop) h1 h2,sub_eq_add_neg (TT g p q)]
    --> ⊢ ∑ k, (∫ (x : Space), pd (unit k) (bf g p) x * pd (unit k) (bf g q) x) / 2 + ∫ (x : Space), (-∑ x_1 ∈ range 8, ZZ x_1 / ‖x - !₂[XX g x_1 0, XX g x_1 1, XX g x_1 2]‖) * (bf g p x * bf g q x) = TT g p q + -∑ a ∈ range 8, ZZ a * VV g p q a
    refine congrArg₂ _ ?_ ?_
    --> ⊢ ∑ k, (∫ (x : Space), pd (unit k) (bf g p) x * pd (unit k) (bf g q) x) / 2 = TT g p q
    · simp only [bf,gto_slopes (ps hp hq),Fin.sum_univ_three,Fin.prod_univ_three]
      simp [TT,ov,prod_range_succ,sum_range_succ]
    --> ⊢ … = -∑ a ∈ range 8, ZZ a * VV g p q a
    · simp only [v,←integral_const_mul]
      --> ⊢ … = -∑ x ∈ range 8, ∫ (a : Space), ZZ x * (1 / ‖a - ctr g x‖ * (bf g p a * bf g q a))
      rw [←integral_finsetSum _ (by intros;fun_prop),←integral_neg]
      --> ⊢ … = ∫ (a : Space), -∑ i ∈ range 8, ZZ i * (1 / ‖a - ctr g i‖ * (bf g p a * bf g q a))
      congr 1;ext x;rw [neg_mul,sum_mul];refine congrArg _ (sum_congr rfl fun _ _=>?_);unfold ctr;/-> x : Space;  x✝ : x✝¹ ∈ range 8  ⊢ ZZ x✝¹ / ‖x - !₂[XX g x✝¹ 0, XX g x✝¹ 1, XX g x✝¹ 2]‖ * (bf g p x * bf g q x) = ZZ x✝¹ * (1 / ‖x - !₂[XX g x✝¹ 0, XX g x✝¹ 1, XX g x✝¹ 2]‖ * (bf g p x * bf g q x)) -/ ring
  --> ⊢ ∑ p ∈ range 76, ∑ q ∈ range 76, ∑ r ∈ range 76, ∑ s ∈ range 76, ((PP g p q + PP g p q) * (PP g r s + PP g r s) - PP g p s * PP g q r - PP g p s * PP g q r) * ∫ (y : Space) (z : Space), (bf g p * bf g q) y * (bf g r * bf g s) z / ‖y - z‖ = ∑ p ∈ range 76, ∑ q ∈ range 76, ∑ r ∈ range 76, ∑ s ∈ range 76, ((PP g p q + PP g p q) * (PP g r s + PP g r s) - PP g p s * PP g q r - PP g p s * PP g q r) * GG g p q r s
  · refine sum_congr rfl fun p hp=>sum_congr rfl fun q hq=>sum_congr rfl fun r hr=>sum_congr rfl fun s hs=>congrArg _ ?_
    --> p : ℕ;  hp : p ∈ range 76;  q : ℕ;  hq : q ∈ range 76;  r : ℕ;  hr : r ∈ range 76;  s : ℕ
    --> hs : s ∈ range 76
    --> ⊢ ∫ (y : Space) (z : Space), (bf g p * bf g q) y * (bf g r * bf g s) z / ‖y - z‖ = GG g p q r s
    rw [mem_range] at hp hq hr hs
    --> hp : p < 76;  hq : q < 76;  hr : r < 76;  hs : s < 76
    simp only [Pi.mul_apply,bf]
    --> ⊢ ∫ (y : Space) (z : Space), gto (ex g p) !₂[ce g p 0, ce g p 1, ce g p 2] 0 y * gto (ex g q) !₂[ce g q 0, ce g q 1, ce g q 2] 0 y * (gto (ex g r) !₂[ce g r 0, ce g r 1, ce g r 2] 0 z * gto (ex g s) !₂[ce g s 0, ce g s 1, ce g s 2] 0 z) / ‖y - z‖ = GG g p q r s
    rw [gto_repulsion (ps hp hq) (ps hr hs)]
    simp [GG,hermiteSum,hc0,KK,PC,productCentre,prod_range_succ,sum_range_succ,mul_assoc]
end

-- Module Ce
def Ce.Facts : Prop :=
  (∀ «g» : ℕ, «g» < (2 : ℕ) → (((0 : ℝ) < (Numerics.«ww» «g»)) ∧ ((∀ «k» : ℕ, «k» < (7 : ℕ) → ((0 : ℝ) < (Numerics.«vs» «g» «k»))) ∧ ((∀ «k» : ℕ, «k» < (14 : ℕ) → ((0 : ℝ) < (Numerics.«al» «g» «k»))) ∧ ((∀ «a» : ℕ, «a» < (8 : ℕ) → (((0 : ℝ) < (Numerics.«zz» «g» «a»)) ∧ (((0 : … (the rest restates the numerics in Lean)
section
open QM Numerics Finset
theorem lo_le (c:ℝ) {a b x:ℝ} (h:a ≤ x∧x ≤ b):lo c a b ≤ c*x:=by
  rcases le_total 0 c with k|k
  · exact (min_le_left _ _).trans (by nlinarith)
  · exact (min_le_right _ _).trans (by nlinarith)
theorem lo_mul {a b x c d y:ℝ} (h:a ≤ x∧x ≤ b) (k:c ≤ y∧y ≤ d):min (lo a c d) (lo b c d) ≤ x*y:=
  (min_le_min (lo_le a k) (lo_le b k)).trans (by simpa only [lo,mul_comm] using lo_le y h)
theorem lo_sum {n} (c:ℕ→ℝ) {a b x:ℕ→ℝ} (h:∀k< n,a k ≤ x k∧x k ≤ b k):
    ∑k∈range n,lo (c k) (a k) (b k) ≤ ∑k∈range n,c k*x k ∧ ∑k∈range n,c k*x k ≤  -∑k∈range n,lo (-c k) (a k) (b k):=by
  rw [←sum_neg_distrib]
  --> ⊢ … ∧ ∑ k ∈ range n, c k * x k ≤ ∑ x ∈ range n, -lo (-c x) (a x) (b x)
  exact ⟨sum_le_sum fun k hk=>lo_le _ (h k (mem_range.1 hk)),sum_le_sum fun k hk=>by linarith [lo_le (-c k) (h k (mem_range.1 hk))]⟩
theorem sof_eq (s r):sof s r=softCoulomb (1/√s) r:=(softCoulomb_eq_boys _ _).symm
theorem sof_anti (s) {a b:ℝ} (h:0 ≤ a) (k:a ≤ b):sof s b ≤ sof s a:=by
  simp only [sof_eq,softCoulomb]
  refine mul_le_mul_of_nonneg_left (intervalIntegral.integral_mono (by positivity) (Continuous.intervalIntegrable (by fun_prop) _ _) (Continuous.intervalIntegrable (by fun_prop) _ _) fun t=>?_) (by positivity)
  simp only [neg_mul];gcongr
noncomputable def ch (g a:ℕ) (r:ℝ):=∑k∈range 14,cc g a k*Real.exp (-al g k*r^2)
noncomputable def dc (g a:ℕ) (r:ℝ):=∑k∈range 14,cc g a k*(al g k*(2*(al g k*r^2*Real.exp (-al g k*r^2))-3*Real.exp (-al g k*r^2)))
noncomputable def sc (g a:ℕ) (r:ℝ):=∑k∈range 7,qq g a k*sof (ww g+vs g k) r
noncomputable def res (g a:ℕ) (r:ℝ):=sc g a r+dc g a r*ch g a r+ee g a*ch g a r^2+(zz g a*ch g a r^2-ZZ a)*(1/r)
set_option maxRecDepth 4000 in
theorem cell {g a j} {r:ℝ} (ha:∀k<14,0< al g k) (hz:0< zz g a) (hn:0 ≤ nu g a 0) (l:RR j ≤ r) (u:j<400000→ r ≤ RR (j+1)):LL g a j ≤ res g a r∧ch g a r^2 ≤ ph g a j:=by
  have R0:0 ≤ RR j:=by unfold RR;/-> ⊢ 0 ≤ ↑j / 50000 + (↑(j - 300000) / 1000) ^ 2 -/ positivity
  have r0:=R0.trans l
  --> r0 : 0 ≤ r
  have G:∀k<14,Gl g k j ≤ Real.exp (-al g k*r^2)∧Real.exp (-al g k*r^2) ≤ Gh g k j:=by
    intro k hk;have:=ha k hk
    --> k : ℕ;  hk : k < 14;  this : 0 < al g k
    simp only [Gl,Gh,neg_mul]
    --> ⊢ (if j < 400000 then Real.exp (-(al g k * RR (j + 1) ^ 2)) else 0) ≤ Real.exp (-(al g k * r ^ 2)) ∧ Real.exp (-(al g k * r ^ 2)) ≤ Real.exp (-(al g k * RR j ^ 2))
    refine ⟨?_,by gcongr⟩
    --> ⊢ (if j < 400000 then Real.exp (-(al g k * RR (j + 1) ^ 2)) else 0) ≤ Real.exp (-(al g k * r ^ 2))
    split_ifs with h
    --> h : j < 400000  ⊢ Real.exp (-(al g k * RR (j + 1) ^ 2)) ≤ Real.exp (-(al g k * r ^ 2))
    · have:=u h;/-> this : r ≤ RR (j + 1) -/ gcongr
    --> h : ¬j < 400000  ⊢ 0 ≤ Real.exp (-(al g k * r ^ 2))
    · positivity
  have U:ul g a j ≤ ch g a r∧ch g a r ≤ uh g a j:=lo_sum _ G
  have D:dl g a j ≤ dc g a r∧dc g a r ≤ dh g a j:=by
    refine lo_sum _ fun k hk=>?_
    --> k : ℕ;  hk : k < 14
    --> ⊢ Dl g k j ≤ al g k * (2 * (al g k * r ^ 2 * Real.exp (-al g k * r ^ 2)) - 3 * Real.exp (-al g k * r ^ 2)) ∧ al g k * (2 * (al g k * r ^ 2 * Real.exp (-al g k * r ^ 2)) - 3 * Real.exp (-al g k * r ^ 2)) ≤ Dh g k j
    have p:=ha k hk
    --> p : 0 < al g k
    obtain ⟨g1,g2⟩:=G k hk
    --> g1 : Gl g k j ≤ Real.exp (-al g k * r ^ 2);  g2 : Real.exp (-al g k * r ^ 2) ≤ Gh g k j
    have:0 ≤ Gl g k j:=by unfold Gl Gh;/-> ⊢ 0 ≤ if j < 400000 then Real.exp (-al g k * RR (j + 1) ^ 2) else 0 -/ split_ifs <;> positivity
    have:al g k*r^2*Real.exp (-al g k*r^2) ≤ Hh g k j:=by
      unfold Hh;split_ifs with h
      --> h : j < 400000  ⊢ al g k * r ^ 2 * Real.exp (-al g k * r ^ 2) ≤ al g k * RR (j + 1) ^ 2 * Gh g k j
      · have:=u h;gcongr
      --> h : ¬j < 400000
      --> ⊢ al g k * r ^ 2 * Real.exp (-al g k * r ^ 2) ≤ 2 * Real.exp (-al g k * RR j ^ 2 / 2)
      · calc _ ≤ 2*Real.exp (al g k*r^2/2)*Real.exp (-al g k*r^2):=mul_le_mul_of_nonneg_right (by linarith [Real.add_one_le_exp (al g k*r^2/2)]) (by positivity)
          _ ≤ _:=by
            rw [mul_assoc,←Real.exp_add]
            --> ⊢ 2 * Real.exp (al g k * r ^ 2 / 2 + -al g k * r ^ 2) ≤ 2 * Real.exp (-al g k * RR j ^ 2 / 2)
            have:al g k*RR j^2 ≤ al g k*r^2:=by gcongr
            gcongr 2;/-> ⊢ al g k * r ^ 2 / 2 + -al g k * r ^ 2 ≤ -al g k * RR j ^ 2 / 2 -/ linarith
    unfold Dl Dh;/-> ⊢ al g k * (2 * (al g k * RR j ^ 2 * Gl g k j) - 3 * Gh g k j) ≤ … ∧ … ≤ al g k * (2 * Hh g k j - 3 * Gl g k j) -/ constructor <;> gcongr
  have S:∀k<7,Sl g k j ≤ sof (ww g+vs g k) r∧sof (ww g+vs g k) r ≤ Sh g k j:=by
    refine fun k _=>⟨?_,sof_anti _ R0 l⟩
    --> k : ℕ;  x✝ : k < 7  ⊢ Sl g k j ≤ sof (ww g + vs g k) r
    unfold Sl;split_ifs with h
    --> h : j < 400000  ⊢ Sh g k (j + 1) ≤ sof (ww g + vs g k) r
    · exact sof_anti _ r0 (u h)
    --> h : ¬j < 400000  ⊢ 0 ≤ sof (ww g + vs g k) r
    · rw [sof_eq];/-> ⊢ 0 ≤ softCoulomb (1 / √(ww g + vs g k)) r -/ exact softCoulomb_nonneg (by positivity) _
  have P:pl g a j ≤ ch g a r^2:=by rw [sq];/-> ⊢ pl g a j ≤ ch g a r * ch g a r -/ exact lo_mul U U
  have Q:ch g a r^2 ≤ ph g a j:=by
    rcases le_total 0 (ch g a r) with h|h
    --> h : 0 ≤ ch g a r
    · exact le_max_of_le_right (by nlinarith [U.2])
    --> h : ch g a r ≤ 0
    · exact le_max_of_le_left (by nlinarith [U.1])
  refine ⟨add_le_add (add_le_add (add_le_add (lo_sum _ S).1 (lo_mul D U)) (lo_le _ ⟨P,Q⟩)) ?_,Q⟩
  --> ⊢ sg g a j ≤ (zz g a * ch g a r ^ 2 - ZZ a) * (1 / r)
  refine le_trans (b:=nu g a j*(1/r)) ?_ (by unfold nu;/-> ⊢ (zz g a * pl g a j - ZZ a) * (1 / r) ≤ (zz g a * ch g a r ^ 2 - ZZ a) * (1 / r) -/ gcongr)
  --> ⊢ sg g a j ≤ nu g a j * (1 / r)
  unfold sg
  --> ⊢ (if j = 0 then 0 else lo (nu g a j) (if j < 400000 then 1 / RR (j + 1) else 0) (1 / RR j)) ≤ nu g a j * (1 / r)
  by_cases h:j=0
  --> h : j = 0
  · subst h;rw [if_pos rfl];positivity
  --> h : ¬j = 0
  have R1:0< RR j:=by unfold RR;/-> ⊢ 0 < ↑j / 50000 + (↑(j - 300000) / 1000) ^ 2 -/ exact add_pos_of_pos_of_nonneg (div_pos (Nat.cast_pos.2 (Nat.pos_of_ne_zero h)) (by norm_num)) (sq_nonneg _)
  have:=R1.trans_le l
  --> this : 0 < r
  rw [if_neg h];refine lo_le _ ⟨?_,by gcongr⟩
  --> ⊢ (if j < 400000 then 1 / RR (j + 1) else 0) ≤ 1 / r
  split_ifs with h
  --> h : j < 400000  ⊢ 1 / RR (j + 1) ≤ 1 / r
  · have:=u h;gcongr
  --> h : ¬j < 400000  ⊢ 0 ≤ 1 / r
  · positivity
theorem cov (r:ℝ) (a n:ℕ) (l:RR a ≤ r) (u:a+n<400000→ r ≤ RR (a+n+1)):∃j< n+1,RR (a+j) ≤ r∧(a+j<400000→ r ≤ RR (a+j+1)):=by
  induction n with
  --> u : a + 0 < 400000 → r ≤ RR (a + 0 + 1)
  --> ⊢ ∃ j < 0 + 1, RR (a + j) ≤ r ∧ (a + j < 400000 → r ≤ RR (a + j + 1))
  | zero=>exact ⟨0,by omega,l,u⟩
  | succ n ih=>
    --> ih : (a + n < 400000 → r ≤ RR (a + n + 1)) → ∃ j < n + 1, RR (a + j) ≤ r ∧ (a + j < 400000 → r ≤ RR (a + j + 1))
    --> u : a + (n + 1) < 400000 → r ≤ RR (a + (n + 1) + 1)
    --> ⊢ ∃ j < n + 1 + 1, RR (a + j) ≤ r ∧ (a + j < 400000 → r ≤ RR (a + j + 1))
    rcases le_total r (RR (a+n+1)) with h|h
    --> h : r ≤ RR (a + n + 1)
    · obtain ⟨j,a,b⟩:=ih fun _=>h;/-> l : RR a✝ ≤ r;  ih : (a✝ + n < 400000 → r ≤ RR (a✝ + n + 1)) → ∃ j < n + 1, RR (a✝ + j) ≤ r ∧ (a✝ + j < 400000 → r ≤ RR (a✝ + j + 1));  u : a✝ + (n + 1) < 400000 → r ≤ RR (a✝ + (n + 1) + 1);  h : r ≤ RR (a✝ + n + 1);  j : ℕ;  a : j < n + 1;  b : RR (a✝ + j) ≤ r ∧ (a✝ + j < 400000 → r ≤ RR (a✝ + j + 1))  ⊢ ∃ j < n + 1 + 1, RR (a✝ + j) ≤ r ∧ (a✝ + j < 400000 → r ≤ RR (a✝ + j + 1)) -/ exact ⟨j,by omega,b⟩
    --> h : RR (a + n + 1) ≤ r
    · exact ⟨n+1,by omega,h,u⟩
def Win (m:ℕ) (r:ℝ):Prop:=m<57601∧√m/40-0.0217 ≤ r∧(m<57600→ r ≤ √(m+1)/40+0.0217)
theorem win (n:ℕ) (r s:ℝ) (s0:0 ≤ s) (h:(n:ℝ)=1000000*s^2) (d:|r-s| ≤ 0.0217):Win (min (n/625) 57600) r:=by
  generalize e:min (n/625) 57600=m
  --> m : ℕ;  e : min (n / 625) 57600 = m  ⊢ Win m r
  rw [abs_le] at d
  --> d : -217e-4 ≤ r - s ∧ r - s ≤ 217e-4
  refine ⟨by omega,?_,fun k=>?_⟩
  --> ⊢ √↑m / 40 - 217e-4 ≤ r
  · have:(625:ℝ)*m ≤ n:=by norm_cast;/-> ⊢ 625 * m ≤ n -/ omega
    have:√m ≤ 40*s:=Real.sqrt_le_iff.2 ⟨by positivity,by linarith⟩
    linarith
  --> k : m < 57600  ⊢ r ≤ √(↑m + 1) / 40 + 217e-4
  · have:(n:ℝ) ≤ 625*(m+1):=by norm_cast;/-> ⊢ n ≤ 625 * (m + 1) -/ omega
    have:40*s ≤ √(m+1):=Real.le_sqrt_of_sq_le (by linarith)
    linarith
theorem nsq (a b:ℕ):(((a-b)^2+(b-a)^2:ℕ):ℝ)=((a:ℝ)-b)^2:=by
  rcases le_total a b with h|h <;> simp [Nat.sub_eq_zero_of_le h,Nat.cast_sub h] <;> ring
theorem grid (g:ℕ) (x:Space):(∀a,Win 57600 ‖x-ctr g a‖)∨∃i<1009,∃j<881,∃k<721,∀a,Win (ix g a i j k) ‖x-ctr g a‖:=by
  by_cases h:∀k:Fin 3,|x k| ≤ (hw k:ℝ)/40
  --> h : ∀ (k : Fin 3), |x.ofLp k| ≤ ↑(hw ↑k) / 40
  · have (k:Fin 3):∃i:ℕ,i<2*hw k+1∧(x k-((i:ℝ)-hw k)/40)^2 ≤ 1/6400:=by
      have b:=abs_le.1 (h k)
      --> b : -(↑(hw ↑k) / 40) ≤ x.ofLp k ∧ x.ofLp k ≤ ↑(hw ↑k) / 40
      have l:=Nat.floor_le (a:=40*x k+hw k+1/2) (by linarith)
      --> l : ↑⌊40 * x.ofLp k + ↑(hw ↑k) + 1 / 2⌋₊ ≤ 40 * x.ofLp k + ↑(hw ↑k) + 1 / 2
      have u:=Nat.lt_floor_add_one (40*x k+hw k+1/2)
      --> u : 40 * x.ofLp k + ↑(hw ↑k) + 1 / 2 < ↑⌊40 * x.ofLp k + ↑(hw ↑k) + 1 / 2⌋₊ + 1
      generalize ⌊40*x k+hw k+1/2⌋₊=i at l u
      --> i : ℕ;  l : ↑i ≤ 40 * x.ofLp k + ↑(hw ↑k) + 1 / 2;  u : 40 * x.ofLp k + ↑(hw ↑k) + 1 / 2 < ↑i + 1
      exact ⟨i,by rify;linarith,by nlinarith⟩
    choose i b d using this
    --> i : Fin 3 → ℕ;  b : ∀ (k : Fin 3), i k < 2 * hw ↑k + 1
    --> d : ∀ (k : Fin 3), (x.ofLp k - (↑(i k) - ↑(hw ↑k)) / 40) ^ 2 ≤ 1 / 6400
    refine .inr ⟨i 0,b 0,i 1,b 1,i 2,b 2,fun a=>?_⟩
    --> a : ℕ  ⊢ Win (ix g a (i 0) (i 1) (i 2)) ‖x - ctr g a‖
    let y:Space:=.toLp 2 fun k=>((i k:ℝ)-hw k)/40
    refine win _ _ ‖y-ctr g a‖ (norm_nonneg _) ?_ ((abs_norm_sub_norm_le _ _).trans ?_)
    --> ⊢ ↑(d2 g a 0 (i 0) + d2 g a 1 (i 1) + d2 g a 2 (i 2)) = 1000000 * ‖y - ctr g a‖ ^ 2
    · rw [Nat.cast_add,Nat.cast_add];simp only [d2,nsq]
      --> ⊢ (↑(25 * i 0 + 20000) - ↑(XI g a 0 + 25 * hw 0)) ^ 2 + (↑(25 * i 1 + 20000) - ↑(XI g a 1 + 25 * hw 1)) ^ 2 + (↑(25 * i 2 + 20000) - ↑(XI g a 2 + 25 * hw 2)) ^ 2 = 1000000 * ‖y - ctr g a‖ ^ 2
      simp [EuclideanSpace.norm_sq_eq,Fin.sum_univ_three,y,ctr,XX];/-> ⊢ (25 * ↑(i 0) + 20000 - (↑(XI g a 0) + 25 * ↑(hw 0))) ^ 2 + (25 * ↑(i 1) + 20000 - (↑(XI g a 1) + 25 * ↑(hw 1))) ^ 2 + (25 * ↑(i 2) + 20000 - (↑(XI g a 2) + 25 * ↑(hw 2))) ^ 2 = 1000000 * (((↑(i 0) - ↑(hw 0)) / 40 - (↑(XI g a 0) / 1000 - 20)) ^ 2 + ((↑(i 1) - ↑(hw 1)) / 40 - (↑(XI g a 1) / 1000 - 20)) ^ 2 + ((↑(i 2) - ↑(hw 2)) / 40 - (↑(XI g a 2) / 1000 - 20)) ^ 2) -/ ring
    --> ⊢ ‖x - ctr g a - (y - ctr g a)‖ ≤ 217e-4
    · rw [sub_sub_sub_cancel_right]
      --> ⊢ ‖x - y‖ ≤ 217e-4
      have:‖x-y‖^2 ≤ ∑k:Fin 3,(1/6400:ℝ):=by
        rw [EuclideanSpace.norm_sq_eq];/-> ⊢ ∑ i, ‖(x - y).ofLp i‖ ^ 2 ≤ ∑ k, 1 / 6400 -/ exact sum_le_sum fun k _=>by simpa [y] using d k
      norm_num at this;/-> this : ‖x - y‖ ^ 2 ≤ 3 / 6400 -/ nlinarith
  --> h : ¬∀ (k : Fin 3), |x.ofLp k| ≤ ↑(hw ↑k) / 40
  · push Not at h
    --> h : ∃ k, ↑(hw ↑k) / 40 < |x.ofLp k|
    obtain ⟨k,h⟩:=h
    --> k : Fin 3;  h : ↑(hw ↑k) / 40 < |x.ofLp k|
    refine .inl fun a=>⟨by omega,?_,by simp⟩
    --> a : ℕ  ⊢ √↑57600 / 40 - 217e-4 ≤ ‖x - ctr g a‖
    have c:|ctr g a k| ≤ (hw k:ℝ)/40-6:=by
      fin_cases k <;> simp [ctr,XX,XI,hw] <;> split_ifs <;> norm_num [abs_le]
    have n:|x k-ctr g a k| ≤ ‖x-ctr g a‖:=PiLp.norm_apply_le (x-ctr g a) k
    have:√((57600:ℕ):ℝ) ≤ 240:=Real.sqrt_le_iff.2 (by norm_num)
    linarith [abs_sub_abs_le_abs_sub (x k) (ctr g a k)]
theorem point (h:Ce.Facts) (g) (hg:g<2) (x:Space):(∀a<8,ch g a ‖x-ctr g a‖^2 ≤ mx g a)∧(FL g:ℝ)/1000000-8000 ≤ ∑a∈range 8,res g a ‖x-ctr g a‖∧∑a∈range 8,ch g a ‖x-ctr g a‖^2 ≤ 1:=by
  obtain ⟨_,_,ha,hz,W,T,G⟩:=h.1 g hg
  --> left✝¹ : 0 < ww g;  left✝ : ∀ k < 7, 0 < vs g k;  ha : ∀ k < 14, 0 < al g k
  --> hz : ∀ a < 8, 0 < zz g a ∧ 0 ≤ nu g a 0 ∧ 0 ≤ mm g a 1 ∧ 0 ≤ mm g a 2 ∧ 0 ≤ 1 - mm g a 1 - mm g a 2
  --> W : ∀ m < 57601, (ja m = 0 ∨ RR (ja m) ≤ √↑m / 40 - 217e-4) ∧ (ja m + jn m = 400000 ∨ m < 57600 ∧ √(↑m + 1) / 40 + 217e-4 ≤ RR (ja m + jn m + 1)) ∧ ∀ a < 8, ↑(TP g a m) / 1000000 ≤ mx g a ∧ ∀ j < jn m + 1, ↑(TL g a m) / 1000000 - 1000 ≤ LL g a (ja m + j) ∧ ph g a (ja m + j) ≤ ↑(TP g a m) / 1000000
  --> T : FL g ≤ ∑ a ∈ range 8, TL g a 57600 ∧ ∑ a ∈ range 8, TP g a 57600 ≤ 1000000
  --> G : ∀ i < 1009, ∀ j < 881, ∀ k < 721, FL g ≤ ∑ a ∈ range 8, TL g a (ix g a i j k) ∧ ∑ a ∈ range 8, TP g a (ix g a i j k) ≤ 1000000
  obtain ⟨m,w,l,p⟩:∃m:ℕ→ℕ,(∀a,Win (m a) ‖x-ctr g a‖)∧FL g ≤ ∑a∈range 8,TL g a (m a)∧∑a∈range 8,TP g a (m a) ≤ 1000000:=by
    rcases grid g x with w|⟨i,a,j,b,k,c,w⟩
    --> w : ∀ (a : ℕ), Win 57600 ‖x - ctr g a‖
    · exact ⟨_,w,T⟩
    --> i : ℕ;  a : i < 1009;  j : ℕ;  b : j < 881;  k : ℕ;  c : k < 721
    --> w : ∀ (a : ℕ), Win (ix g a i j k) ‖x - ctr g a‖
    · exact ⟨_,w,G i a j b k c⟩
  have K (a) (b:a<8):(TL g a (m a):ℝ)/1000000-1000 ≤ res g a ‖x-ctr g a‖∧ch g a ‖x-ctr g a‖^2 ≤ (TP g a (m a):ℝ)/1000000:=by
    obtain ⟨w0,w1,w2⟩:=w a
    --> w0 : m a < 57601;  w1 : √↑(m a) / 40 - 217e-4 ≤ ‖x - ctr g a‖
    --> w2 : m a < 57600 → ‖x - ctr g a‖ ≤ √(↑(m a) + 1) / 40 + 217e-4
    obtain ⟨A,B,C⟩:=W _ w0
    --> A : ja (m a) = 0 ∨ RR (ja (m a)) ≤ √↑(m a) / 40 - 217e-4
    --> B : ja (m a) + jn (m a) = 400000 ∨ m a < 57600 ∧ √(↑(m a) + 1) / 40 + 217e-4 ≤ RR (ja (m a) + jn (m a) + 1)
    --> C : ∀ a_1 < 8, ↑(TP g a_1 (m a)) / 1000000 ≤ mx g a_1 ∧ ∀ j < jn (m a) + 1, ↑(TL g a_1 (m a)) / 1000000 - 1000 ≤ LL g a_1 (ja (m a) + j) ∧ ph g a_1 (ja (m a) + j) ≤ ↑(TP g a_1 (m a)) / 1000000
    obtain ⟨j,j0,j1,j2⟩:=cov ‖x-ctr g a‖ (ja (m a)) (jn (m a)) (A.elim (fun e=>by simp [e,RR]) (·.trans w1)) (fun k=>B.elim (fun e=>absurd e k.ne) fun e=>(w2 e.1).trans e.2)
    --> j : ℕ;  j0 : j < jn (m a) + 1;  j1 : RR (ja (m a) + j) ≤ ‖x - ctr g a‖
    --> j2 : ja (m a) + j < 400000 → ‖x - ctr g a‖ ≤ RR (ja (m a) + j + 1)
    have c:=cell ha (hz a b).1 (hz a b).2.1 j1 j2
    --> c : LL g a (ja (m a) + j) ≤ res g a ‖x - ctr g a‖ ∧ ch g a ‖x - ctr g a‖ ^ 2 ≤ ph g a (ja (m a) + j)
    have d:=(C a b).2 j j0
    --> d : ↑(TL g a (m a)) / 1000000 - 1000 ≤ LL g a (ja (m a) + j) ∧ ph g a (ja (m a) + j) ≤ ↑(TP g a (m a)) / 1000000
    exact ⟨d.1.trans c.1,c.2.trans d.2⟩
  rify at l p
  --> l : ↑(FL g) ≤ ∑ x ∈ range 8, ↑(TL g x (m x));  p : ∑ x ∈ range 8, ↑(TP g x (m x)) ≤ 1000000
  refine ⟨fun a b=>(K a b).2.trans ((W _ (w a).1).2.2 a b).1,le_trans ?_ (sum_le_sum fun a b=>(K a (mem_range.1 b)).1),(sum_le_sum fun a b=>(K a (mem_range.1 b)).2).trans ?_⟩
  --> ⊢ ↑(FL g) / 1000000 - 8000 ≤ ∑ i ∈ range 8, (↑(TL g i (m i)) / 1000000 - 1000)
  · rw [sum_sub_distrib,←sum_div,sum_const,card_range,nsmul_eq_mul];push_cast;/-> ⊢ ↑(FL g) / 1000000 - 8000 ≤ (∑ i ∈ range 8, ↑(TL g i (m i))) / 1000000 - 8 * 1000 -/ linarith
  --> ⊢ ∑ i ∈ range 8, ↑(TP g i (m i)) / 1000000 ≤ 1
  · rw [←sum_div];/-> ⊢ (∑ i ∈ range 8, ↑(TP g i (m i))) / 1000000 ≤ 1 -/ linarith
end

-- Module Lo
section
open QM Numerics Finset
@[fun_prop] theorem smn (c:Space):ContDiff ℝ (⊤:ℕ∞) fun x:Space=>‖x-c‖^2:=(contDiff_id.sub contDiff_const).norm_sq ℝ
noncomputable def chi (g a:ℕ) (x:Space):=ch g a ‖x-ctr g a‖
@[fun_prop] theorem chis (g a):ContDiff ℝ (⊤:ℕ∞) (chi g a):=
  by unfold chi ch;/-> ⊢ ContDiff ℝ ↑⊤ fun x => ∑ k ∈ range 14, cc g a k * Real.exp (-al g k * ‖x - ctr g a‖ ^ 2) -/ exact ContDiff.sum fun _ _=>contDiff_const.mul (contDiff_const.mul (smn _)).exp
@[fun_prop] theorem chic (g a):Continuous (chi g a):=(chis g a).continuous
theorem lapchi (g a x):(∑k,pd (unit k) (pd (unit k) (chi g a)) x)/2=dc g a ‖x-ctr g a‖:=by
  unfold chi ch dc
  --> ⊢ (∑ k, pd (unit k) (pd (unit k) fun x => ∑ k ∈ range 14, cc g a k * Real.exp (-al g k * ‖x - ctr g a‖ ^ 2)) x) / 2 = ∑ k ∈ range 14, cc g a k * (al g k * (2 * (al g k * ‖x - ctr g a‖ ^ 2 * Real.exp (-al g k * ‖x - ctr g a‖ ^ 2)) - 3 * Real.exp (-al g k * ‖x - ctr g a‖ ^ 2)))
  generalize ctr g a=c
  --> c : Space
  --> ⊢ (∑ k, pd (unit k) (pd (unit k) fun x => ∑ k ∈ range 14, cc g a k * Real.exp (-al g k * ‖x - c‖ ^ 2)) x) / 2 = ∑ k ∈ range 14, cc g a k * (al g k * (2 * (al g k * ‖x - c‖ ^ 2 * Real.exp (-al g k * ‖x - c‖ ^ 2)) - 3 * Real.exp (-al g k * ‖x - c‖ ^ 2)))
  obtain ⟨s,e⟩:∃s:Space→ℝ,∀x,‖x-c‖^2=s x:=⟨_,fun _=>rfl⟩
  have d:Differentiable ℝ s:=by simpa only [e] using (smn c).differentiable (by simp)
  have p (k x):pd (unit k) s x=2*(x k-c k):=by simpa only [e] using pd_norm_sq k c x
  simp only [e]
  --> ⊢ (∑ x_1, pd (unit x_1) (pd (unit x_1) fun x => ∑ x_2 ∈ range 14, cc g a x_2 * Real.exp (-al g x_2 * s x)) x) / 2 = ∑ x_1 ∈ range 14, cc g a x_1 * (al g x_1 * (2 * (al g x_1 * s x * Real.exp (-al g x_1 * s x)) - 3 * Real.exp (-al g x_1 * s x)))
  have f (k):pd (unit k) (fun x=>∑i∈range 14,cc g a i*Real.exp (-al g i*s x))=fun x=>∑i∈range 14,cc g a i*(Real.exp (-al g i*s x)*(-al g i*(2*(x k-c k)))):=by
    ext x;/-> ⊢ pd (unit k) (fun x => …) x = … -/ simp (disch:=intros;fun_prop) only [pd_sum,pd_const_mul,pd_exp,p]
  simp only [f]
  --> ⊢ (∑ x_1, pd (unit x_1) (fun x => ∑ x_2 ∈ range 14, cc g a x_2 * (Real.exp (-al g x_2 * s x) * (-al g x_2 * (2 * (x.ofLp x_1 - c.ofLp x_1))))) x) / 2 = …
  simp (disch:=intros;fun_prop) only [pd_sum,pd_mul,pd_exp,p,pd_sub,pd_const,pd_coord]
  --> ⊢ (∑ x_1, ∑ x_2 ∈ range 14, (0 * … + cc g a x_2 * (Real.exp (-al g x_2 * s x) * (0 * s x + -al g x_2 * (2 * (x.ofLp x_1 - c.ofLp x_1))) * (-al g x_2 * (2 * (x.ofLp x_1 - c.ofLp x_1))) + Real.exp (-al g x_2 * s x) * (0 * (2 * (x.ofLp x_1 - c.ofLp x_1)) + -al g x_2 * (0 * (x.ofLp x_1 - c.ofLp x_1) + 2 * ((if True then 1 else 0) - 0)))))) / 2 = …
  rw [sum_comm,sum_div];refine sum_congr rfl fun i _=>?_
  --> i : ℕ;  x✝ : i ∈ range 14
  --> ⊢ (∑ x_1, (0 * (Real.exp (-al g i * s x) * (-al g i * (2 * (x.ofLp x_1 - c.ofLp x_1)))) + cc g a i * (Real.exp (-al g i * s x) * (0 * s x + -al g i * (2 * (x.ofLp x_1 - c.ofLp x_1))) * (-al g i * (2 * (x.ofLp x_1 - c.ofLp x_1))) + Real.exp (-al g i * s x) * (0 * (2 * (x.ofLp x_1 - c.ofLp x_1)) + -al g i * …)))) / 2 = cc g a i * (al g i * (2 * (al g i * s x * Real.exp (-al g i * s x)) - 3 * Real.exp (-al g i * s x)))
  generalize Real.exp _=E
  --> E : ℝ
  --> ⊢ (∑ x_1, (0 * (E * …) + cc g a i * (E * … * … + E * …))) / 2 = cc g a i * (al g i * (2 * (al g i * s x * E) - 3 * E))
  simp [←e,EuclideanSpace.norm_sq_eq,Fin.sum_univ_three];ring
noncomputable def mw (g a n:ℕ):ℝ:=if n=0 then 1-mm g a 1-mm g a 2 else mm g a n
noncomputable def wt (g a n:ℕ) (q:ℕ×ℤ×ℕ):=mw g a n*(bohrLevel (zz g a) n-bohrLevel (zz g a) (q.2.2+q.1))
noncomputable def orb (g a:ℕ) (q:ℕ×ℤ×ℕ) (x:Space):=hydrogenState (zz g a) q (x-ctr g a)*chi g a x
noncomputable def va (g a:ℕ) (x:Space):=sc g a ‖x-ctr g a‖-ZZ a/‖x-ctr g a‖
@[fun_prop] theorem vaw (g a):Weight (va g a):=by unfold va sc;simp only [sof_eq];/-> ⊢ Weight fun x => ∑ x_1 ∈ range 7, qq g a x_1 * softCoulomb (1 / √(ww g + vs g x_1)) ‖x - ctr g a‖ - ZZ a / ‖x - ctr g a‖ -/ fun_prop
theorem atomB (g a) (z:0< zz g a) (m:∀n<3,0 ≤ mw g a n) (u:Space→ℝ) (hu:Test u):∃F:Space→ℝ,Integrable F∧(∀x,F x=chi g a x^2*(gradSq u x/2)+(va g a x-res g a ‖x-ctr g a‖)*u x^2)∧0 ≤ (∫x,F x)+∑n∈range 3,∑q∈hydrogenShells n,wt g a n q*(∫x,orb g a q x*u x)^2:=by
  have t:=hu.smooth_mul (chis g a)
  --> t : Test fun x => chi g a x * u x
  have i1 (k):Integrable fun x=>chi g a x^2*pd (unit k) u x^2:=Test.integrable_mul (by fun_prop) (by fun_prop)
  have sp {f:Space→ℝ} (h:ContDiff ℝ (⊤:ℕ∞) f) (v):ContDiff ℝ (⊤:ℕ∞) (pd v f):=(h.fderiv_right (by simp)).clm_apply contDiff_const
  have i2 (k):Integrable fun x=>chi g a x*pd (unit k) (pd (unit k) (chi g a)) x*u x^2:=Test.integrable_mul (by fun_prop) ((chic g a).mul (sp (sp (chis g a) _) _).continuous)
  have ii (f:Space→ℝ) (h:Test f):(Integrable fun x=> -zz g a/‖x-ctr g a‖*f x^2)∧Integrable fun x=>ee g a*f x^2:=⟨by fun_prop,by fun_prop⟩
  obtain ⟨i3,i4⟩:=ii _ t
  --> i3 : Integrable (fun x => -zz g a / ‖x - ctr g a‖ * (chi g a x * u x) ^ 2) volume
  --> i4 : Integrable (fun x => ee g a * (chi g a x * u x) ^ 2) volume
  have i5:=(integrable_finsetSum univ fun k _=>(i1 k).sub' (i2 k)).div_const 2
  --> i5 : Integrable (fun x => (∑ i, (chi g a x ^ 2 * pd (unit i) u x ^ 2 - chi g a x * pd (unit i) (pd (unit i) (chi g a)) x * u x ^ 2)) / 2) volume
  refine ⟨_,(i5.fun_add i3).sub' i4,fun x=>?_,?_⟩
  --> x : Space
  --> ⊢ (∑ i, (chi g a x ^ 2 * pd (unit i) u x ^ 2 - chi g a x * pd (unit i) (pd (unit i) (chi g a)) x * u x ^ 2)) / 2 + -zz g a / ‖x - ctr g a‖ * (chi g a x * u x) ^ 2 - ee g a * (chi g a x * u x) ^ 2 = …
  · simp only [va,res,←lapchi,gradSq,Fin.sum_univ_three,chi];ring
  --> ⊢ 0 ≤ (∫ (x : Space), (∑ i, (chi g a x ^ 2 * pd (unit i) u x ^ 2 - chi g a x * pd (unit i) (pd (unit i) (chi g a)) x * u x ^ 2)) / 2 + -zz g a / ‖x - ctr g a‖ * (chi g a x * u x) ^ 2 - ee g a * (chi g a x * u x) ^ 2) + …
  rw [integral_sub (i5.fun_add i3) i4,integral_add i5 i3,integral_div,integral_finsetSum _ fun k _=>(i1 k).sub' (i2 k),integral_const_mul]
  --> ⊢ 0 ≤ (((∑ i, ∫ (a_1 : Space), chi g a a_1 ^ 2 * pd (unit i) u a_1 ^ 2 - chi g a a_1 * pd (unit i) (pd (unit i) (chi g a)) a_1 * u a_1 ^ 2) / 2 + ∫ (a_1 : Space), -zz g a / ‖a_1 - ctr g a‖ * (chi g a a_1 * u a_1) ^ 2) - ee g a * ∫ (a_1 : Space), (chi g a a_1 * u a_1) ^ 2) + …
  simp only [integral_sub (i1 _) (i2 _),←integral_pd_mul_sq (chis g a) hu]
  --> ⊢ 0 ≤ (((∑ x, ∫ (x_1 : Space), pd (unit x) (fun y => chi g a y * u y) x_1 ^ 2) / 2 + …) - …) + …
  have H:=sum_le_sum fun n hn=>mul_le_mul_of_nonneg_left (hydrogen_shells z (ctr g a) n t) (m n (mem_range.1 hn))
  --> H : ∑ i ∈ range 3, mw g a i * ((bohrLevel (zz g a) i * ∫ (x : Space), (chi g a x * u x) ^ 2) - ∑ q ∈ hydrogenShells i, (bohrLevel (zz g a) i - bohrLevel (zz g a) (q.2.2 + q.1)) * (∫ (x : Space), hydrogenState (zz g a) q (x - ctr g a) * (chi g a x * u x)) ^ 2) ≤ ∑ i ∈ range 3, mw g a i * form₁ (fun x => -zz g a / ‖x - ctr g a‖) (fun x => chi g a x * u x) fun x => chi g a x * u x
  rw [form₁_eq (by fun_prop) t.trial t.trial] at H
  --> H : … ≤ ∑ i ∈ range 3, mw g a i * (∑ k, (∫ (x : Space), pd (unit k) (fun x => chi g a x * u x) x * pd (unit k) (fun x => chi g a x * u x) x) / 2 + ∫ (x : Space), -zz g a / ‖x - ctr g a‖ * (chi g a x * u x * (chi g a x * u x)))
  simp only [←sq,←sum_div] at H
  --> H : … ≤ ∑ x ∈ range 3, mw g a x * ((∑ i, ∫ (x : Space), pd (unit i) (fun x => chi g a x * u x) x ^ 2) / 2 + ∫ (x : Space), -zz g a / ‖x - ctr g a‖ * (chi g a x * u x) ^ 2)
  simp only [wt,orb,mul_assoc,←mul_sum]
  --> ⊢ 0 ≤ … + ∑ x ∈ range 3, mw g a x * ∑ i ∈ hydrogenShells x, (bohrLevel (zz g a) x - bohrLevel (zz g a) (i.2.2 + i.1)) * (∫ (x : Space), hydrogenState (zz g a) i (x - ctr g a) * (chi g a x * u x)) ^ 2
  simp only [sum_range_succ,sum_range_zero,mw,ee,bohrLevel] at H ⊢
  norm_num only [if_true,if_false] at H ⊢
  linarith
theorem lower (h:Ce.Facts) (g) (hg:g<2):EL g ≤ (molecule 22 11 (nuc g)).groundEnergy:=by
  have P:=point h g hg
  --> P : ∀ (x : Space), (∀ a < 8, ch g a ‖x - ctr g a‖ ^ 2 ≤ mx g a) ∧ ↑(FL g) / 1000000 - 8000 ≤ ∑ a ∈ range 8, res g a ‖x - ctr g a‖ ∧ ∑ a ∈ range 8, ch g a ‖x - ctr g a‖ ^ 2 ≤ 1
  obtain ⟨w0,v0,-,hz,-⟩:=h.1 g hg
  --> w0 : 0 < ww g;  v0 : ∀ k < 7, 0 < vs g k
  --> hz : ∀ a < 8, 0 < zz g a ∧ 0 ≤ nu g a 0 ∧ 0 ≤ mm g a 1 ∧ 0 ≤ mm g a 2 ∧ 0 ≤ 1 - mm g a 1 - mm g a 2
  have m (a) (b:a<8):∀n<3,0 ≤ mw g a n:=by
    obtain ⟨_,_,x,y,z⟩:=hz a b
    --> left✝¹ : 0 < zz g a;  left✝ : 0 ≤ nu g a 0;  x : 0 ≤ mm g a 1;  y : 0 ≤ mm g a 2
    --> z : 0 ≤ 1 - mm g a 1 - mm g a 2
    intro n hn;interval_cases n;/-> n : ℕ;  hn : 0 < 3  ⊢ 0 ≤ mw g a 0 -/ exacts [z,x,y]
  let t:=(range 8).sigma fun _=>(range 3).sigma hydrogenShells
  have O:∀i∈t,Rapid (orb g i.1 i.2.2)∧0 ≤ wt g i.1 i.2.1 i.2.2∧∫x,orb g i.1 i.2.2 x^2 ≤ mx g i.1:=by
    rintro ⟨a,n,q⟩ hi
    --> a n : ℕ;  q : ℕ × ℤ × ℕ;  hi : ⟨a, ⟨n, q⟩⟩ ∈ t
    --> ⊢ Rapid (orb g ⟨a, ⟨n, q⟩⟩.fst ⟨a, ⟨n, q⟩⟩.snd.snd) ∧ 0 ≤ wt g ⟨a, ⟨n, q⟩⟩.fst ⟨a, ⟨n, q⟩⟩.snd.fst ⟨a, ⟨n, q⟩⟩.snd.snd ∧ ∫ (x : Space), orb g ⟨a, ⟨n, q⟩⟩.fst ⟨a, ⟨n, q⟩⟩.snd.snd x ^ 2 ≤ mx g ⟨a, ⟨n, q⟩⟩.fst
    simp only [t,mem_sigma,mem_range] at hi
    --> hi : a < 8 ∧ n < 3 ∧ q ∈ hydrogenShells n
    obtain ⟨b,c,d⟩:=hi
    --> b : a < 8;  c : n < 3;  d : q ∈ hydrogenShells n
    have z:=(hz a b).1
    --> z : 0 < zz g a
    have tr:=trial_hydrogenState z d
    --> tr : Trial (hydrogenState (zz g a) q)
    have B (x):chi g a x^2 ≤ mx g a:=(P x).1 a b
    have s:Slow (chi g a):=⟨(chic g a).measurable,mx g a+1,0,fun x=>by
      --> x : Space  ⊢ |chi g a x| ≤ (mx g a + 1) * (1 + ‖x‖) ^ 0
      rw [pow_zero,mul_one,abs_le];/-> ⊢ -(mx g a + 1) ≤ chi g a x ∧ chi g a x ≤ mx g a + 1 -/ constructor <;> nlinarith [B x]⟩
    have r:Trial fun x=>hydrogenState (zz g a) q (x-ctr g a):=by fun_prop
    have N:∫x,hydrogenState (zz g a) q (x-ctr g a)^2=1:=by
      rw [integral_sub_right_eq_self (fun x=>hydrogenState (zz g a) q x^2)]
      --> ⊢ ∫ (x : Space), hydrogenState (zz g a) q x ^ 2 ∂volume = 1
      simpa [sq] using hydrogenState_orthonormal z d d
    dsimp only
    --> ⊢ Rapid (orb g a q) ∧ 0 ≤ wt g a n q ∧ ∫ (x : Space), orb g a q x ^ 2 ≤ mx g a
    refine ⟨by unfold orb;fun_prop,mul_nonneg (m a b n c) ?_,?_⟩
    --> ⊢ 0 ≤ bohrLevel (zz g a) n - bohrLevel (zz g a) (q.2.2 + q.1)
    · have:q.2.2+q.1 ≤ n:=(mem_filter.1 d).2.2.le
      rw [sub_nonneg];unfold bohrLevel;/-> ⊢ -(zz g a / (↑(q.2.2 + q.1) + 1)) ^ 2 / 2 ≤ -(zz g a / (↑n + 1)) ^ 2 / 2 -/ gcongr
    --> ⊢ ∫ (x : Space), orb g a q x ^ 2 ≤ mx g a
    · rw [←mul_one (mx g a),←N,←integral_const_mul]
      --> ⊢ ∫ (x : Space), orb g a q x ^ 2 ≤ ∫ (a_1 : Space), mx g a * hydrogenState (zz g a) q (a_1 - ctr g a) ^ 2
      refine integral_mono_of_nonneg (.of_forall fun x=>sq_nonneg _) ((integrable_of_integral_eq_one N).const_mul _) (.of_forall fun x=>?_)
      --> x : Space
      --> ⊢ (fun x => orb g a q x ^ 2) x ≤ (fun a_1 => mx g a * hydrogenState (zz g a) q (a_1 - ctr g a) ^ 2) x
      simp only [orb];rw [mul_pow,mul_comm];gcongr;/-> ⊢ chi g a x ^ 2 ≤ mx g a -/ exact B x
  let v:=fun x=>∑a∈range 8,va g a x
  have vw:Weight v:=by unfold v;/-> ⊢ Weight fun x => ∑ a ∈ range 8, va g a x -/ fun_prop
  have one (u) (hu:Test u):((FL g:ℝ)/1000000-8000)*∫x,u x^2 ≤ form₁ v u u+∑i∈t,wt g i.1 i.2.1 i.2.2*(∫x,orb g i.1 i.2.2 x*u x)^2:=by
    choose! F a b c using fun a (b:a∈range 8)=>atomB g a (hz a (mem_range.1 b)).1 (m a (mem_range.1 b)) u hu
    --> F : ℕ → Space → ℝ;  a : ∀ a ∈ range 8, Integrable (F a) volume
    --> b : ∀ a ∈ range 8, ∀ (x : Space), F a x = chi g a x ^ 2 * (gradSq u x / 2) + (va g a x - res g a ‖x - ctr g a‖) * u x ^ 2
    --> c : ∀ a ∈ range 8, 0 ≤ (∫ (x : Space), F a x) + ∑ n ∈ range 3, ∑ q ∈ hydrogenShells n, wt g a n q * (∫ (x : Space), orb g a q x * u x) ^ 2
    have C:=sum_nonneg c
    --> C : 0 ≤ ∑ i ∈ range 8, ((∫ (x : Space), F i x) + ∑ n ∈ range 3, ∑ q ∈ hydrogenShells n, wt g i n q * (∫ (x : Space), orb g i q x * u x) ^ 2)
    rw [sum_add_distrib,←integral_finsetSum _ a] at C
    --> C : 0 ≤ ∫ (a : Space), ∑ i ∈ range 8, F i a ∂volume + ∑ x ∈ range 8, ∑ n ∈ range 3, ∑ q ∈ hydrogenShells n, wt g x n q * (∫ (x_1 : Space), orb g x q x_1 * u x_1) ^ 2
    have I:∫x,∑a∈range 8,F a x ≤ ∫x,gradSq u x/2+v x*u x^2-((FL g:ℝ)/1000000-8000)*u x^2:=by
      refine integral_mono (integrable_finsetSum _ a) (by fun_prop) fun x=>?_
      --> x : Space
      --> ⊢ ∑ a ∈ range 8, F a x ≤ gradSq u x / 2 + v x * u x ^ 2 - (↑(FL g) / 1000000 - 8000) * u x ^ 2
      dsimp only
      rw [sum_congr rfl fun a h=>b a h x,sum_add_distrib,←sum_mul,←sum_mul,sum_sub_distrib]
      --> ⊢ (∑ i ∈ range 8, chi g i x ^ 2) * (gradSq u x / 2) + (∑ x_1 ∈ range 8, va g x_1 x - ∑ x_1 ∈ range 8, res g x_1 ‖x - ctr g x_1‖) * u x ^ 2 ≤ …
      have:0 ≤ gradSq u x:=by unfold gradSq;/-> ⊢ 0 ≤ ∑ k, pd (unit k) u x ^ 2 -/ positivity
      simp only [v,chi]
      --> ⊢ (∑ i ∈ range 8, ch g i ‖x - ctr g i‖ ^ 2) * (gradSq u x / 2) + … ≤ gradSq u x / 2 + (∑ x_1 ∈ range 8, va g x_1 x) * u x ^ 2 - …
      linarith [mul_le_mul_of_nonneg_right (P x).2.2 this,mul_le_mul_of_nonneg_right (P x).2.1 (sq_nonneg (u x))]
    rw [integral_sub (by fun_prop) (by fun_prop),integral_add (by fun_prop) (by fun_prop),integral_div,integral_const_mul] at I
    --> I : ∫ (x : Space), ∑ a ∈ range 8, F a x ≤ ((∫ (a : Space), gradSq u a) / 2 + ∫ (a : Space), v a * u a ^ 2) - (↑(FL g) / 1000000 - 8000) * ∫ (a : Space), u a ^ 2
    rw [form₁_self vw hu.trial];simp only [t,sum_sigma];/-> ⊢ … ≤ ((∫ (x : Space), gradSq u x) / 2 + ∫ (x : Space), v x * u x ^ 2) + ∑ x ∈ range 8, ∑ x_1 ∈ range 3, ∑ x_2 ∈ hydrogenShells x_1, wt g x x_1 x_2 * (∫ (x_3 : Space), orb g x x_2 x_3 * u x_3) ^ 2 -/ linarith
  have T:∑i∈t,wt g i.1 i.2.1 i.2.2*∫x,orb g i.1 i.2.2 x^2 ≤ ∑a∈range 8,TR g a:=by
    refine (sum_le_sum fun i hi=>mul_le_mul_of_nonneg_left (O i hi).2.2 (O i hi).2.1).trans ?_
    --> ⊢ ∑ i ∈ t, wt g i.fst i.snd.fst i.snd.snd * mx g i.fst ≤ ∑ a ∈ range 8, TR g a
    simp only [t,sum_sigma,sum_hydrogenShells]
    --> ⊢ ∑ x ∈ range 8, ∑ x_1 ∈ range 3, ∑ l ∈ range x_1, ∑ k ∈ range (2 * l + 1), ∑ j ∈ range (x_1 - l), wt g x x_1 (l, ↑k - ↑l, j) * mx g x ≤ ∑ a ∈ range 8, TR g a
    refine sum_le_sum fun a _=>le_of_eq ?_
    --> a : ℕ;  x✝ : a ∈ range 8
    --> ⊢ ∑ x ∈ range 3, ∑ l ∈ range x, ∑ k ∈ range (2 * l + 1), ∑ j ∈ range (x - l), wt g a x (l, ↑k - ↑l, j) * mx g a = TR g a
    norm_num [sum_range_succ,wt,mw,bohrLevel,TR];/-> ⊢ mm g a 1 * (-(zz g a / 2) ^ 2 / 2 - -zz g a ^ 2 / 2) * mx g a + (mm g a 2 * (-(zz g a / 3) ^ 2 / 2 - -zz g a ^ 2 / 2) * mx g a + mm g a 2 * (-(zz g a / 3) ^ 2 / 2 - -(zz g a / 2) ^ 2 / 2) * mx g a + 3 * (mm g a 2 * (-(zz g a / 3) ^ 2 / 2 - -(zz g a / 2) ^ 2 / 2) * mx g a)) = mx g a * zz g a ^ 2 * (mm g a 1 * 3 / 8 + mm g a 2 * 13 / 18) -/ ring
  have R:=regular_molecule 22 11 (nuc g)
  --> R : Regular (molecule 22 11 (nuc g))
  refine R.le_groundEnergy_iff_states.2 fun ψ ⟨s,c,p,n⟩=>?_
  --> ψ : (Fin 22 → Space) → ℝ;  x✝ : (molecule 22 11 (nuc g)).IsState ψ;  s : ContDiff ℝ (↑⊤) ψ
  --> c : HasCompactSupport ψ;  p : (molecule 22 11 (nuc g)).Allowed ψ
  --> n : ∫ (x : Fin 22 → Space), ψ x ^ 2 = 1  ⊢ EL g ≤ (molecule 22 11 (nuc g)).energy ψ
  have ht:Test ψ:=⟨s,c⟩
  have f (s):=filling_squares (up:=11) s (by norm_num) p ht vw (fun i hi=>(O i hi).1) (fun i hi=>(O i hi).2.1) one
  --> f : ∀ (s : ℕ), (↑(spinCount 22 11 s) * (↑(FL g) / 1000000 - 8000) - ∑ a ∈ t, wt g a.fst a.snd.fst a.snd.snd * ∫ (y : Space), orb g a.fst a.snd.snd y ^ 2) * ∫ (x : Config 22), ψ x ^ 2 ≤ ∑ i with spin 11 i = s, ((∫ (x : Config 22), gradSqOf i ψ x) / 2 + ∫ (x : Config 22), v (x i) * ψ x ^ 2)
  have A:=add_spins (f 0) (f 1)
  rw [n,show spinCount 22 11 0=11 from rfl,show spinCount 22 11 1=11 from rfl,sum_add_distrib] at A
  --> A : (↑11 * (↑(FL g) / 1000000 - 8000) - ∑ a ∈ t, wt g a.fst a.snd.fst a.snd.snd * ∫ (y : Space), orb g a.fst a.snd.snd y ^ 2) * 1 + (↑11 * (↑(FL g) / 1000000 - 8000) - ∑ a ∈ t, wt g a.fst a.snd.fst a.snd.snd * ∫ (y : Space), orb g a.fst a.snd.snd y ^ 2) * 1 ≤ ∑ x, (∫ (x_1 : Config 22), gradSqOf x ψ x_1) / 2 + ∑ x, ∫ (x_1 : Config 22), v (x_1 x) * ψ x_1 ^ 2
  have iv (i:Fin 22):Integrable fun x:Config 22=>v (x i)*ψ x^2:=by simp only [v,va,sc,sof_eq];/-> ⊢ Integrable (fun x => (∑ a ∈ range 8, (∑ x_1 ∈ range 7, qq g a x_1 * softCoulomb (1 / √(ww g + vs g x_1)) ‖x i - ctr g a‖ - ZZ a / ‖x i - ctr g a‖)) * ψ x ^ 2) volume -/ fun_prop
  have iw:=integrable_finsetSum univ fun i _=>iv i
  --> iw : Integrable (fun a => ∑ i, v (a i) * ψ a ^ 2) volume
  have rw':=R.weight
  --> rw' : Weight (molecule 22 11 (nuc g)).potential
  have I:∫x,(∑i,v (x i)*ψ x^2)+(NR g-22*(1/√(2*Real.pi*ww g))-JJ g/2)*ψ x^2 ≤ ∫x,(molecule 22 11 (nuc g)).potential x*ψ x^2:=by
    refine integral_mono_ae (iw.fun_add (by fun_prop)) (by fun_prop) ?_
    --> ⊢ (fun x => …) ≤ᵐ[volume] fun x => …
    filter_upwards [ae_distinct] with x hx
    --> x : Fin 22 → Space;  hx : ∀ (i j : Fin 22), i ≠ j → x i ≠ x j
    --> ⊢ ∑ i, v (x i) * ψ x ^ 2 + (NR g - 22 * (1 / √(2 * Real.pi * ww g)) - JJ g / 2) * ψ x ^ 2 ≤ (molecule 22 11 (nuc g)).potential x * ψ x ^ 2
    rw [←sum_mul,←add_mul];refine mul_le_mul_of_nonneg_right ?_ (sq_nonneg _)
    --> ⊢ ∑ i, v (x i) + (NR g - 22 * (1 / √(2 * Real.pi * ww g)) - JJ g / 2) ≤ (molecule 22 11 (nuc g)).potential x
    have o:=(onsager_clouds x (w:=fun _=>ww g) (fun _=>w0) (range 8×ˢrange 7) (fun a=>qq g a.1 a.2) (fun a=>ctr g a.1) (v:=fun a=>vs g a.2) (fun a h=>v0 _ (mem_range.1 (mem_product.1 h).2))).trans (sum_le_sum fun i _=>sum_le_sum fun j hj=>softCoulomb_le _ (norm_pos_iff.2 (sub_ne_zero.2 (hx i j (mem_Iio.1 hj).ne'))))
    --> o : ∑ i, (∑ a ∈ range 8 ×ˢ range 7, qq g a.1 a.2 * softCoulomb (1 / √(ww g + vs g a.2)) ‖x i - ctr g a.1‖ - 1 / √(2 * Real.pi * ww g)) - (∑ a ∈ range 8 ×ˢ range 7, ∑ b ∈ range 8 ×ˢ range 7, qq g a.1 a.2 * softCoulomb (1 / √(vs g a.2 + vs g b.2)) ‖ctr g a.1 - ctr g b.1‖ * qq g b.1 b.2) / 2 ≤ ∑ i, ∑ i_1 < i, 1 / ‖x i - x i_1‖
    have d (a b):(if a≠b then √(∑t∈range 3,|XX g a t-XX g b t|^2) else 0)=‖ctr g a-ctr g b‖:=by
      by_cases e:a=b <;> simp [e,EuclideanSpace.norm_eq,ctr,sum_range_succ,Fin.sum_univ_three]
    simp only [molecule,nrep]
    --> ⊢ ∑ i, v (x i) + (NR g - 22 * (1 / √(2 * Real.pi * ww g)) - JJ g / 2) ≤ coulomb (nuc g) x + NR g
    simp only [coulomb,nuc,sum_nucleiOf,JJ,d,v,va,sc,sof_eq,sum_product,sum_sub_distrib,sum_const,card_univ,Fintype.card_fin,nsmul_eq_mul,ctr,Nat.cast_ofNat] at o ⊢
    linarith
  rw [integral_add iw (by fun_prop),integral_finsetSum _ fun i _=>iv i,integral_const_mul,n] at I
  --> I : (∑ i, ∫ (a : Config 22), v (a i) * ψ a ^ 2) + … * 1 ≤ …
  rw [QM.energy_eq R.weight ht.trial,EL]
  --> ⊢ 22 * (↑(FL g) / 1000000 - 8000) - 2 * ∑ a ∈ range 8, TR g a - 22 * (1 / √(2 * Real.pi * ww g)) - JJ g / 2 + NR g ≤ ∑ i, (∫ (x : Config 22), gradSqOf i ψ x) / (2 * (molecule 22 11 (nuc g)).mass i) + ∫ (x : Fin 22 → Space), (molecule 22 11 (nuc g)).potential x * ψ x ^ 2
  simp only [show ∀i,(molecule 22 11 (nuc g)).mass i=1 from fun _=>rfl,mul_one]
  --> ⊢ … ≤ ∑ x, (∫ (x_1 : Config 22), gradSqOf x ψ x_1) / 2 + …
  push_cast at A
  --> A : (11 * (↑(FL g) / 1000000 - 8000) - …) * 1 + (11 * (↑(FL g) / 1000000 - 8000) - …) * 1 ≤ …
  linarith
end

-- Module Main
def Main.Facts : Prop :=
  ((-(47.4495 : ℝ)) ≤ (((Numerics.«EL» (0 : ℕ)) - (Numerics.«EU» (1 : ℕ))))) ∧
  ((((Numerics.«EU» (0 : ℕ)) - (Numerics.«EL» (1 : ℕ)))) < (58.3626 : ℝ)) ∧
  True
theorem Facts.Up (h : _root_.Facts) : Up.Facts :=
  ⟨h.1, trivial⟩
theorem Facts.Ce (h : _root_.Facts) : Ce.Facts :=
  ⟨h.2.1, trivial⟩
theorem Facts.Main (h : _root_.Facts) : Main.Facts :=
  ⟨h.2.2.1, h.2.2.2.1, trivial⟩
section
theorem main : Facts → Claim (-47.4495) ∧ ¬Claim (58.3626) := by
  intro h
  --> h : Facts
  have a:=upper h.Up 0 (by norm_num)
  --> a : (molecule 22 11 (nuc 0)).groundEnergy ≤ Numerics.EU 0
  have b:=upper h.Up 1 (by norm_num)
  --> b : (molecule 22 11 (nuc 1)).groundEnergy ≤ Numerics.EU 1
  have c:=lower h.Ce 0 (by norm_num)
  --> c : Numerics.EL 0 ≤ (molecule 22 11 (nuc 0)).groundEnergy
  have d:=lower h.Ce 1 (by norm_num)
  --> d : Numerics.EL 1 ≤ (molecule 22 11 (nuc 1)).groundEnergy
  rw [nuc0] at a c
  --> a : (molecule 22 11 geometryA).groundEnergy ≤ Numerics.EU 0
  --> c : Numerics.EL 0 ≤ (molecule 22 11 geometryA).groundEnergy
  rw [nuc1] at b d
  --> b : (molecule 22 11 geometryB).groundEnergy ≤ Numerics.EU 1
  --> d : Numerics.EL 1 ≤ (molecule 22 11 geometryB).groundEnergy
  obtain ⟨e,f,-⟩:=h.Main
  --> e : -47.4495 ≤ Numerics.EL 0 - Numerics.EU 1;  f : Numerics.EU 0 - Numerics.EL 1 < 58.3626
  unfold Claim quantity
  --> ⊢ -47.4495 ≤ (molecule 22 11 geometryA).groundEnergy - (molecule 22 11 geometryB).groundEnergy ∧ ¬58.3626 ≤ (molecule 22 11 geometryA).groundEnergy - (molecule 22 11 geometryB).groundEnergy
  constructor <;> linarith
end
```
